# Energy of the cluster Be₂H₆²⁺: bounds proved in Lean

## Problem

I want rigorous lower and upper bounds on the ground-state energy of the cluster Be₂H₆²⁺, in hartree. It has 12 electrons, whose total spin is free. The Hamiltonian is the nonrelativistic Coulomb one, with fixed point nuclei, and the energy includes their repulsion. The Lean file below gives their positions in bohr.

## Result

The exact value is between -1154.7037 and 21.2966.

## The claim in Lean 4

```lean
import Mathlib

open MeasureTheory

abbrev Space := EuclideanSpace ℝ (Fin 3)

/-- `N` quantum particles: their masses, their potential energy, and a condition on their wave function. -/
structure Particles (N : ℕ) where
  mass : Fin N → ℝ
  potential : (Fin N → Space) → ℝ
  Allowed : ((Fin N → Space) → ℝ) → Prop

def Particles.IsState {N : ℕ} (S : Particles N) (ψ : (Fin N → Space) → ℝ) : Prop :=
  ContDiff ℝ (⊤ : ℕ∞) ψ ∧ HasCompactSupport ψ ∧ S.Allowed ψ ∧ ∫ x, ψ x ^ 2 = 1

noncomputable def kinetic {N : ℕ} (mass : Fin N → ℝ) (ψ : (Fin N → Space) → ℝ)
    (x : Fin N → Space) : ℝ :=
  ∑ i, ∑ k, fderiv ℝ ψ x (Pi.single i (EuclideanSpace.single k 1)) ^ 2 / (2 * mass i)

noncomputable def Particles.energy {N : ℕ} (S : Particles N) (ψ : (Fin N → Space) → ℝ) : ℝ :=
  ∫ x, (kinetic S.mass ψ x + S.potential x * ψ x ^ 2)

noncomputable def Particles.groundEnergy {N : ℕ} (S : Particles N) : ℝ :=
  sInf (S.energy '' {ψ | S.IsState ψ})

/-- The Pauli principle for electrons, of which the first `up` have spin up and the rest spin down. -/
def Pauli {N : ℕ} (up : ℕ) (ψ : (Fin N → Space) → ℝ) : Prop :=
  ∀ i j : Fin N, i ≠ j → (i.val < up ↔ j.val < up) → ∀ x, ψ (x ∘ Equiv.swap i j) = -ψ x

/-- The Coulomb energy of electrons at `x`, among nuclei given as (charge, position). -/
noncomputable def coulomb {N : ℕ} (nuclei : List (ℝ × Space)) (x : Fin N → Space) : ℝ :=
  ∑ i, ((∑ j ∈ Finset.Iio i, 1 / ‖x i - x j‖) - (nuclei.map fun n => n.1 / ‖x i - n.2‖).sum)

/-- The Coulomb repulsion of the nuclei, with each pair counted once. -/
noncomputable def nuclearRepulsion : List (ℝ × Space) → ℝ
  | [] => 0
  | n :: rest => (rest.map fun m => n.1 * m.1 / ‖n.2 - m.2‖).sum + nuclearRepulsion rest

/-- `N` electrons, `up` of them with spin up, among fixed nuclei. -/
noncomputable def molecule (N up : ℕ) (nuclei : List (ℝ × Space)) : Particles N where
  mass _ := 1
  potential x := coulomb nuclei x + nuclearRepulsion nuclei
  Allowed := Pauli up

/-- The same particles, with a further condition on their wave function. -/
def Particles.restrict {N : ℕ} (S : Particles N) (P : ((Fin N → Space) → ℝ) → Prop) : Particles N :=
  { S with Allowed := fun ψ => S.Allowed ψ ∧ P ψ }

/-- The same particles, with `V` added to their potential energy. -/
def Particles.perturb {N : ℕ} (S : Particles N) (V : (Fin N → Space) → ℝ) : Particles N :=
  { S with potential := fun x => S.potential x + V x }

/-- The energy levels, by the min-max principle. They are counted from 0, with multiplicity. -/
noncomputable def Particles.level {N : ℕ} (S : Particles N) (k : ℕ) : ℝ :=
  sInf {E | ∃ ψ : Fin (k + 1) → (Fin N → Space) → ℝ, ∀ c : Fin (k + 1) → ℝ, ∑ a, c a ^ 2 = 1 →
    S.IsState (∑ a, c a • ψ a) ∧ S.energy (∑ a, c a • ψ a) ≤ E}

noncomputable def mean {N : ℕ} (f ψ : (Fin N → Space) → ℝ) : ℝ :=
  ∫ x, f x * ψ x ^ 2

/-- The value of `A` in the ground state, or its least value if there are several: the lower limit of
`A ψ` as the energy of `ψ` tends to the lowest. -/
noncomputable def Particles.groundValue {N : ℕ} (S : Particles N) (A : ((Fin N → Space) → ℝ) → ℝ) : ℝ :=
  sSup {a | ∃ ε > 0, ∀ ψ, S.IsState ψ → S.energy ψ ≤ S.groundEnergy + ε → a ≤ A ψ}

noncomputable def nuclei : List (ℝ × Space) :=
  [(4, !₂[0, 0, 1.865]), (4, !₂[0, 0, -1.864]), (1, !₂[0.015, -2.027, 0.002]),
   (1, !₂[0.052, 0.751, -4.795]), (1, !₂[-0.011, 0.753, 4.792]), (1, !₂[-0.015, 2.027, 0.002]),
   (1, !₂[0.011, -0.753, 4.792]), (1, !₂[-0.052, -0.751, -4.795])]

noncomputable def quantity : ℝ :=
  (molecule 12 6 nuclei).groundEnergy

def Claim (bound : ℝ) : Prop :=
  bound ≤ quantity
```

No numerical facts are assumed, so `Facts` below is just `True`.

## Proof

Comments that start with `-->` or `/->` are Lean's own output: what is new in the first goal and its hypotheses before the next tactic, apart from very long entries. In them, … is a subterm that hasn't changed since that goal or hypothesis was last shown.

```lean
open Filter Topology
lemma db (z:ℝ) (v:Space) (a b:ℝ) (h:0≤z ∧ 0<a ∧ 0<b ∧ a^2≤∑ k,v k^2 ∧ ∑ k,v k^2≤b^2) : z/b≤z/‖v‖ ∧ z/‖v‖≤z/a := by
  rw [← EuclideanSpace.real_norm_sq_eq] at h
  --> h : 0 ≤ z ∧ 0 < a ∧ 0 < b ∧ a ^ 2 ≤ ‖v‖ ^ 2 ∧ ‖v‖ ^ 2 ≤ b ^ 2
  obtain ⟨_,_,_,_,_⟩ := h
  --> left✝³ : 0 ≤ z;  left✝² : 0 < a;  left✝¹ : 0 < b;  left✝ : a ^ 2 ≤ ‖v‖ ^ 2;  right✝ : ‖v‖ ^ 2 ≤ b ^ 2
  have := norm_nonneg v
  --> this : 0 ≤ ‖v‖
  have : a≤‖v‖ := by nlinarith
  have : ‖v‖≤b := by nlinarith
  have : 0<‖v‖ := by linarith
  constructor <;> gcongr
lemma nr : 21.2963≤nuclearRepulsion nuclei ∧ nuclearRepulsion nuclei<21.2966 := by
  obtain ⟨_,_⟩ := db (4*4) (!₂[0, 0, 1.865] - !₂[0, 0, -1.864]) 3.72899 3.72901 (by norm_num [Fin.sum_univ_succ])
  --> left✝ : 4 * 4 / 3.72901 ≤ 4 * 4 / ‖!₂[0, 0, 1.865] - !₂[0, 0, -1.864]‖
  --> right✝ : 4 * 4 / ‖!₂[0, 0, 1.865] - !₂[0, 0, -1.864]‖ ≤ 4 * 4 / 3.72899
  obtain ⟨_,_⟩ := db (4*1) (!₂[0, 0, 1.865] - !₂[0.015, -2.027, 0.002]) 2.75311 2.75313 (by norm_num [Fin.sum_univ_succ])
  --> left✝ : 4 * 1 / 2.75313 ≤ 4 * 1 / ‖!₂[0, 0, 1.865] - !₂[15e-3, -2.027, 2e-3]‖
  --> right✝ : 4 * 1 / ‖!₂[0, 0, 1.865] - !₂[15e-3, -2.027, 2e-3]‖ ≤ 4 * 1 / 2.75311
  obtain ⟨_,_⟩ := db (4*1) (!₂[0, 0, 1.865] - !₂[0.052, 0.751, -4.795]) 6.7024 6.70242 (by norm_num [Fin.sum_univ_succ])
  --> left✝ : 4 * 1 / 6.70242 ≤ 4 * 1 / ‖!₂[0, 0, 1.865] - !₂[52e-3, 0.751, -4.795]‖
  --> right✝ : 4 * 1 / ‖!₂[0, 0, 1.865] - !₂[52e-3, 0.751, -4.795]‖ ≤ 4 * 1 / 6.7024
  obtain ⟨_,_⟩ := db (4*1) (!₂[0, 0, 1.865] - !₂[-0.011, 0.753, 4.792]) 3.02231 3.02233 (by norm_num [Fin.sum_univ_succ])
  --> left✝ : 4 * 1 / 3.02233 ≤ 4 * 1 / ‖!₂[0, 0, 1.865] - !₂[-11e-3, 0.753, 4.792]‖
  --> right✝ : 4 * 1 / ‖!₂[0, 0, 1.865] - !₂[-11e-3, 0.753, 4.792]‖ ≤ 4 * 1 / 3.02231
  obtain ⟨_,_⟩ := db (4*1) (!₂[0, 0, 1.865] - !₂[-0.015, 2.027, 0.002]) 2.75311 2.75313 (by norm_num [Fin.sum_univ_succ])
  --> left✝ : 4 * 1 / 2.75313 ≤ 4 * 1 / ‖!₂[0, 0, 1.865] - !₂[-15e-3, 2.027, 2e-3]‖
  --> right✝ : 4 * 1 / ‖!₂[0, 0, 1.865] - !₂[-15e-3, 2.027, 2e-3]‖ ≤ 4 * 1 / 2.75311
  obtain ⟨_,_⟩ := db (4*1) (!₂[0, 0, 1.865] - !₂[0.011, -0.753, 4.792]) 3.02231 3.02233 (by norm_num [Fin.sum_univ_succ])
  --> left✝ : 4 * 1 / 3.02233 ≤ 4 * 1 / ‖!₂[0, 0, 1.865] - !₂[11e-3, -0.753, 4.792]‖
  --> right✝ : 4 * 1 / ‖!₂[0, 0, 1.865] - !₂[11e-3, -0.753, 4.792]‖ ≤ 4 * 1 / 3.02231
  obtain ⟨_,_⟩ := db (4*1) (!₂[0, 0, 1.865] - !₂[-0.052, -0.751, -4.795]) 6.7024 6.70242 (by norm_num [Fin.sum_univ_succ])
  --> left✝ : 4 * 1 / 6.70242 ≤ 4 * 1 / ‖!₂[0, 0, 1.865] - !₂[-52e-3, -0.751, -4.795]‖
  --> right✝ : 4 * 1 / ‖!₂[0, 0, 1.865] - !₂[-52e-3, -0.751, -4.795]‖ ≤ 4 * 1 / 6.7024
  obtain ⟨_,_⟩ := db (4*1) (!₂[0, 0, -1.864] - !₂[0.015, -2.027, 0.002]) 2.75515 2.75517 (by norm_num [Fin.sum_univ_succ])
  --> left✝ : 4 * 1 / 2.75517 ≤ 4 * 1 / ‖!₂[0, 0, -1.864] - !₂[15e-3, -2.027, 2e-3]‖
  --> right✝ : 4 * 1 / ‖!₂[0, 0, -1.864] - !₂[15e-3, -2.027, 2e-3]‖ ≤ 4 * 1 / 2.75515
  obtain ⟨_,_⟩ := db (4*1) (!₂[0, 0, -1.864] - !₂[0.052, 0.751, -4.795]) 3.02612 3.02614 (by norm_num [Fin.sum_univ_succ])
  --> left✝ : 4 * 1 / 3.02614 ≤ 4 * 1 / ‖!₂[0, 0, -1.864] - !₂[52e-3, 0.751, -4.795]‖
  --> right✝ : 4 * 1 / ‖!₂[0, 0, -1.864] - !₂[52e-3, 0.751, -4.795]‖ ≤ 4 * 1 / 3.02612
  obtain ⟨_,_⟩ := db (4*1) (!₂[0, 0, -1.864] - !₂[-0.011, 0.753, 4.792]) 6.69845 6.69847 (by norm_num [Fin.sum_univ_succ])
  --> left✝ : 4 * 1 / 6.69847 ≤ 4 * 1 / ‖!₂[0, 0, -1.864] - !₂[-11e-3, 0.753, 4.792]‖
  --> right✝ : 4 * 1 / ‖!₂[0, 0, -1.864] - !₂[-11e-3, 0.753, 4.792]‖ ≤ 4 * 1 / 6.69845
  obtain ⟨_,_⟩ := db (4*1) (!₂[0, 0, -1.864] - !₂[-0.015, 2.027, 0.002]) 2.75515 2.75517 (by norm_num [Fin.sum_univ_succ])
  --> left✝ : 4 * 1 / 2.75517 ≤ 4 * 1 / ‖!₂[0, 0, -1.864] - !₂[-15e-3, 2.027, 2e-3]‖
  --> right✝ : 4 * 1 / ‖!₂[0, 0, -1.864] - !₂[-15e-3, 2.027, 2e-3]‖ ≤ 4 * 1 / 2.75515
  obtain ⟨_,_⟩ := db (4*1) (!₂[0, 0, -1.864] - !₂[0.011, -0.753, 4.792]) 6.69845 6.69847 (by norm_num [Fin.sum_univ_succ])
  --> left✝ : 4 * 1 / 6.69847 ≤ 4 * 1 / ‖!₂[0, 0, -1.864] - !₂[11e-3, -0.753, 4.792]‖
  --> right✝ : 4 * 1 / ‖!₂[0, 0, -1.864] - !₂[11e-3, -0.753, 4.792]‖ ≤ 4 * 1 / 6.69845
  obtain ⟨_,_⟩ := db (4*1) (!₂[0, 0, -1.864] - !₂[-0.052, -0.751, -4.795]) 3.02612 3.02614 (by norm_num [Fin.sum_univ_succ])
  --> left✝ : 4 * 1 / 3.02614 ≤ 4 * 1 / ‖!₂[0, 0, -1.864] - !₂[-52e-3, -0.751, -4.795]‖
  --> right✝ : 4 * 1 / ‖!₂[0, 0, -1.864] - !₂[-52e-3, -0.751, -4.795]‖ ≤ 4 * 1 / 3.02612
  obtain ⟨_,_⟩ := db (1*1) (!₂[0.015, -2.027, 0.002] - !₂[0.052, 0.751, -4.795]) 5.54344 5.54346 (by norm_num [Fin.sum_univ_succ])
  --> left✝ : 1 * 1 / 5.54346 ≤ 1 * 1 / ‖!₂[15e-3, -2.027, 2e-3] - !₂[52e-3, 0.751, -4.795]‖
  --> right✝ : 1 * 1 / ‖!₂[15e-3, -2.027, 2e-3] - !₂[52e-3, 0.751, -4.795]‖ ≤ 1 * 1 / 5.54344
  obtain ⟨_,_⟩ := db (1*1) (!₂[0.015, -2.027, 0.002] - !₂[-0.011, 0.753, 4.792]) 5.53832 5.53834 (by norm_num [Fin.sum_univ_succ])
  --> left✝ : 1 * 1 / 5.53834 ≤ 1 * 1 / ‖!₂[15e-3, -2.027, 2e-3] - !₂[-11e-3, 0.753, 4.792]‖
  --> right✝ : 1 * 1 / ‖!₂[15e-3, -2.027, 2e-3] - !₂[-11e-3, 0.753, 4.792]‖ ≤ 1 * 1 / 5.53832
  obtain ⟨_,_⟩ := db (1*1) (!₂[0.015, -2.027, 0.002] - !₂[-0.015, 2.027, 0.002]) 4.0541 4.05412 (by norm_num [Fin.sum_univ_succ])
  --> left✝ : 1 * 1 / 4.05412 ≤ 1 * 1 / ‖!₂[15e-3, -2.027, 2e-3] - !₂[-15e-3, 2.027, 2e-3]‖
  --> right✝ : 1 * 1 / ‖!₂[15e-3, -2.027, 2e-3] - !₂[-15e-3, 2.027, 2e-3]‖ ≤ 1 * 1 / 4.0541
  obtain ⟨_,_⟩ := db (1*1) (!₂[0.015, -2.027, 0.002] - !₂[0.011, -0.753, 4.792]) 4.95652 4.95654 (by norm_num [Fin.sum_univ_succ])
  --> left✝ : 1 * 1 / 4.95654 ≤ 1 * 1 / ‖!₂[15e-3, -2.027, 2e-3] - !₂[11e-3, -0.753, 4.792]‖
  --> right✝ : 1 * 1 / ‖!₂[15e-3, -2.027, 2e-3] - !₂[11e-3, -0.753, 4.792]‖ ≤ 1 * 1 / 4.95652
  obtain ⟨_,_⟩ := db (1*1) (!₂[0.015, -2.027, 0.002] - !₂[-0.052, -0.751, -4.795]) 4.96424 4.96426 (by norm_num [Fin.sum_univ_succ])
  --> left✝ : 1 * 1 / 4.96426 ≤ 1 * 1 / ‖!₂[15e-3, -2.027, 2e-3] - !₂[-52e-3, -0.751, -4.795]‖
  --> right✝ : 1 * 1 / ‖!₂[15e-3, -2.027, 2e-3] - !₂[-52e-3, -0.751, -4.795]‖ ≤ 1 * 1 / 4.96424
  obtain ⟨_,_⟩ := db (1*1) (!₂[0.052, 0.751, -4.795] - !₂[-0.011, 0.753, 4.792]) 9.58719 9.58721 (by norm_num [Fin.sum_univ_succ])
  --> left✝ : 1 * 1 / 9.58721 ≤ 1 * 1 / ‖!₂[52e-3, 0.751, -4.795] - !₂[-11e-3, 0.753, 4.792]‖
  --> right✝ : 1 * 1 / ‖!₂[52e-3, 0.751, -4.795] - !₂[-11e-3, 0.753, 4.792]‖ ≤ 1 * 1 / 9.58719
  obtain ⟨_,_⟩ := db (1*1) (!₂[0.052, 0.751, -4.795] - !₂[-0.015, 2.027, 0.002]) 4.96424 4.96426 (by norm_num [Fin.sum_univ_succ])
  --> left✝ : 1 * 1 / 4.96426 ≤ 1 * 1 / ‖!₂[52e-3, 0.751, -4.795] - !₂[-15e-3, 2.027, 2e-3]‖
  --> right✝ : 1 * 1 / ‖!₂[52e-3, 0.751, -4.795] - !₂[-15e-3, 2.027, 2e-3]‖ ≤ 1 * 1 / 4.96424
  obtain ⟨_,_⟩ := db (1*1) (!₂[0.052, 0.751, -4.795] - !₂[0.011, -0.753, 4.792]) 9.70433 9.70435 (by norm_num [Fin.sum_univ_succ])
  --> left✝ : 1 * 1 / 9.70435 ≤ 1 * 1 / ‖!₂[52e-3, 0.751, -4.795] - !₂[11e-3, -0.753, 4.792]‖
  --> right✝ : 1 * 1 / ‖!₂[52e-3, 0.751, -4.795] - !₂[11e-3, -0.753, 4.792]‖ ≤ 1 * 1 / 9.70433
  obtain ⟨_,_⟩ := db (1*1) (!₂[0.052, 0.751, -4.795] - !₂[-0.052, -0.751, -4.795]) 1.50558 1.5056 (by norm_num [Fin.sum_univ_succ])
  --> left✝ : 1 * 1 / 1.5056 ≤ 1 * 1 / ‖!₂[52e-3, 0.751, -4.795] - !₂[-52e-3, -0.751, -4.795]‖
  --> right✝ : 1 * 1 / ‖!₂[52e-3, 0.751, -4.795] - !₂[-52e-3, -0.751, -4.795]‖ ≤ 1 * 1 / 1.50558
  obtain ⟨_,_⟩ := db (1*1) (!₂[-0.011, 0.753, 4.792] - !₂[-0.015, 2.027, 0.002]) 4.95652 4.95654 (by norm_num [Fin.sum_univ_succ])
  --> left✝ : 1 * 1 / 4.95654 ≤ 1 * 1 / ‖!₂[-11e-3, 0.753, 4.792] - !₂[-15e-3, 2.027, 2e-3]‖
  --> right✝ : 1 * 1 / ‖!₂[-11e-3, 0.753, 4.792] - !₂[-15e-3, 2.027, 2e-3]‖ ≤ 1 * 1 / 4.95652
  obtain ⟨_,_⟩ := db (1*1) (!₂[-0.011, 0.753, 4.792] - !₂[0.011, -0.753, 4.792]) 1.50615 1.50617 (by norm_num [Fin.sum_univ_succ])
  --> left✝ : 1 * 1 / 1.50617 ≤ 1 * 1 / ‖!₂[-11e-3, 0.753, 4.792] - !₂[11e-3, -0.753, 4.792]‖
  --> right✝ : 1 * 1 / ‖!₂[-11e-3, 0.753, 4.792] - !₂[11e-3, -0.753, 4.792]‖ ≤ 1 * 1 / 1.50615
  obtain ⟨_,_⟩ := db (1*1) (!₂[-0.011, 0.753, 4.792] - !₂[-0.052, -0.751, -4.795]) 9.70433 9.70435 (by norm_num [Fin.sum_univ_succ])
  --> left✝ : 1 * 1 / 9.70435 ≤ 1 * 1 / ‖!₂[-11e-3, 0.753, 4.792] - !₂[-52e-3, -0.751, -4.795]‖
  --> right✝ : 1 * 1 / ‖!₂[-11e-3, 0.753, 4.792] - !₂[-52e-3, -0.751, -4.795]‖ ≤ 1 * 1 / 9.70433
  obtain ⟨_,_⟩ := db (1*1) (!₂[-0.015, 2.027, 0.002] - !₂[0.011, -0.753, 4.792]) 5.53832 5.53834 (by norm_num [Fin.sum_univ_succ])
  --> left✝ : 1 * 1 / 5.53834 ≤ 1 * 1 / ‖!₂[-15e-3, 2.027, 2e-3] - !₂[11e-3, -0.753, 4.792]‖
  --> right✝ : 1 * 1 / ‖!₂[-15e-3, 2.027, 2e-3] - !₂[11e-3, -0.753, 4.792]‖ ≤ 1 * 1 / 5.53832
  obtain ⟨_,_⟩ := db (1*1) (!₂[-0.015, 2.027, 0.002] - !₂[-0.052, -0.751, -4.795]) 5.54344 5.54346 (by norm_num [Fin.sum_univ_succ])
  --> left✝ : 1 * 1 / 5.54346 ≤ 1 * 1 / ‖!₂[-15e-3, 2.027, 2e-3] - !₂[-52e-3, -0.751, -4.795]‖
  --> right✝ : 1 * 1 / ‖!₂[-15e-3, 2.027, 2e-3] - !₂[-52e-3, -0.751, -4.795]‖ ≤ 1 * 1 / 5.54344
  obtain ⟨_,_⟩ := db (1*1) (!₂[0.011, -0.753, 4.792] - !₂[-0.052, -0.751, -4.795]) 9.58719 9.58721 (by norm_num [Fin.sum_univ_succ])
  --> left✝ : 1 * 1 / 9.58721 ≤ 1 * 1 / ‖!₂[11e-3, -0.753, 4.792] - !₂[-52e-3, -0.751, -4.795]‖
  --> right✝ : 1 * 1 / ‖!₂[11e-3, -0.753, 4.792] - !₂[-52e-3, -0.751, -4.795]‖ ≤ 1 * 1 / 9.58719
  simp only [nuclei,nuclearRepulsion,List.map,List.sum_cons,List.sum_nil]
  constructor <;> linarith

abbrev X := Fin 12 → Space
noncomputable section
abbrev M := molecule 12 6 nuclei
abbrev K (f:X→ℝ) := kinetic (fun _=>1) f
abbrev ee (i:Fin 12) (k:Fin 3) : X := Pi.single i (EuclideanSpace.single k 1)
lemma K0 (f x) : 0≤K f x := by unfold K kinetic; /-> ⊢ 0 ≤ ∑ i, ∑ k, (fderiv ℝ f x) (Pi.single i (EuclideanSpace.single k 1)) ^ 2 / (2 * (fun x => 1) i) -/ positivity
variable {f:X→ℝ}
lemma im (h:M.IsState f) {g:X→ℝ} (c:Continuous g) : Integrable (fun x=>g x*f x^2) :=
  by
  have k : HasCompactSupport (fun x=>f x^2) := h.2.1.comp_left (g:=fun t:ℝ=>t^2) (by simp)
  have := h.1.continuous
  have d : Continuous (fun x=>g x*f x^2) := by fun_prop
  exact d.integrable_of_hasCompactSupport (k.mono fun x hx=>right_ne_zero_of_mul hx)
lemma id2 (h:M.IsState f) (v:X) : Integrable (fun x=>fderiv ℝ f x v^2/(2*1)) := by
  have := h.1.continuous_fderiv (by simp)
  --> this : Continuous (fderiv ℝ f)
  exact Continuous.integrable_of_hasCompactSupport (by fun_prop) ((h.2.1.fderiv_apply ℝ v).comp_left (g:=fun t:ℝ=>t^2/(2*1)) (by simp))
lemma ik (h:M.IsState f) : Integrable (K f) :=
  integrable_finset_sum _ fun _ _=>integrable_finset_sum _ fun _ _=>id2 h _
def Po (g:X→ℝ) := Integrable g ∧ 0≤∫ x,g x
lemma ps {n} {g:Fin n→X→ℝ} (h:∀ i,Po (g i)) : Po (fun x=>∑ i,g i x) := by
  refine ⟨integrable_finset_sum _ fun i _=>(h i).1,?_⟩
  --> ⊢ 0 ≤ ∫ (x : X), (fun x => ∑ i, g i x) x
  rw [integral_finset_sum _ fun i _=>(h i).1]
  --> ⊢ 0 ≤ ∑ i, ∫ (a : X), g i a
  exact Finset.sum_nonneg fun i _=>(h i).2
lemma ib (h:M.IsState f) (v:X) {g:X→ℝ} (c:ContDiff ℝ 1 g) : Po (fun x=>fderiv ℝ f x v^2/(2*1)+(98*g x^2-7*fderiv ℝ g x v)*f x^2) := by
  have c0 := c.continuous
  --> c0 : Continuous g
  have c1 := c.continuous_fderiv (by simp)
  --> c1 : Continuous (fderiv ℝ g)
  have f0 := h.1.continuous
  --> f0 : Continuous f
  have f1 := h.1.continuous_fderiv (by simp)
  --> f1 : Continuous (fderiv ℝ f)
  have d := h.1.differentiable (by simp)
  --> d : Differentiable ℝ f
  have e (x) : fderiv ℝ (fun x=>f x^2) x v=2*fderiv ℝ f x v*f x := by
    rw [((d x).hasFDerivAt.pow 2).fderiv]; simp; /-> ⊢ 2 * f x * (fderiv ℝ f x) v = 2 * (fderiv ℝ f x) v * f x -/ ring
  have a := im h (g:=fun x=>fderiv ℝ g x v) (by fun_prop)
  --> a : Integrable (fun x => (fderiv ℝ g x) v * f x ^ 2) volume
  have b : Integrable (fun x=>g x*fderiv ℝ (fun x=>f x^2) x v) := by
    simp only [e]
    --> ⊢ Integrable (fun x => g x * (2 * (fderiv ℝ f x) v * f x)) volume
    exact Continuous.integrable_of_hasCompactSupport (by fun_prop) h.2.1.mul_left.mul_left
  have p := integral_mul_fderiv_eq_neg_fderiv_mul_of_integrable a b (im h c0) (fun x _=>c.differentiable (by simp) x) (fun x _=>(d x).pow 2)
  --> p : ∫ (x : X), g x * (fderiv ℝ (fun x => f x ^ 2) x) v = -∫ (x : X), (fderiv ℝ g x) v * f x ^ 2
  have t := (id2 h v).add (im h (g:=fun x=>98*g x^2-7*fderiv ℝ g x v) (by fun_prop))
  --> t : Integrable ((fun x => (fderiv ℝ f x) v ^ 2 / (2 * 1)) + fun x => (98 * g x ^ 2 - 7 * (fderiv ℝ g x) v) * f x ^ 2) volume
  refine ⟨t,le_trans ?_ (integral_mono ((a.add b).const_mul (-7)) t fun x=>?_)⟩
  --> ⊢ 0 ≤ ∫ (x : X), -7 * ((fun x => (fderiv ℝ g x) v * f x ^ 2) + fun x => g x * (fderiv ℝ (fun x => f x ^ 2) x) v) x
  · rw [integral_const_mul,integral_add' a b,p]; /-> ⊢ 0 ≤ -7 * ((∫ (a : X), (fderiv ℝ g a) v * f a ^ 2) + -∫ (x : X), (fderiv ℝ g x) v * f x ^ 2) -/ simp
  --> x : X
  --> ⊢ -7 * ((fun x => (fderiv ℝ g x) v * f x ^ 2) + fun x => g x * (fderiv ℝ (fun x => f x ^ 2) x) v) x ≤ …
  · simp only [Pi.add_apply,e]; /-> ⊢ -7 * ((fderiv ℝ g x) v * f x ^ 2 + g x * (2 * (fderiv ℝ f x) v * f x)) ≤ … -/ nlinarith [sq_nonneg (fderiv ℝ f x v+14*g x*f x)]
def S (e:ℝ) (v:Space) := √(‖v‖^2+e)
lemma hy (h:M.IsState f) {e:ℝ} (he:0<e) (i:Fin 12) (a:Space) : ∃ g,Po g ∧ ∀ x,g x≤(∑ k,fderiv ℝ f x (ee i k)^2/(2*1))+(98-14/S e (x i-a))*f x^2 := by
  have sp (v) : 0<S e v := by unfold S; /-> ⊢ 0 < √(‖v‖ ^ 2 + e) -/ positivity
  let g (k:Fin 3) (x:X) := (x i-a) k/S e (x i-a)
  have c (k) : ContDiff ℝ 1 (g k) := by
    have u : ContDiff ℝ 1 (fun x:X=>x i-a) := by fun_prop
    exact (contDiff_euclidean.1 u k).div (((u.norm_sq ℝ).add contDiff_const).sqrt fun x=>by positivity) fun x=>(sp _).ne'
  refine ⟨_,ps fun k=>ib h (ee i k) (c k),fun x=>?_⟩
  --> x : X
  --> ⊢ ∑ i_1, ((fderiv ℝ f x) (ee i i_1) ^ 2 / (2 * 1) + (98 * g i_1 x ^ 2 - 7 * (fderiv ℝ (g i_1) x) (ee i i_1)) * f x ^ 2) ≤ …
  have p := sp (x i-a)
  --> p : 0 < S e (x i - a)
  have d (k) : fderiv ℝ (g k) x (ee i k)=(1-g k x^2)/S e (x i-a) := by
    have u := (hasFDerivAt_apply (𝕜:=ℝ) i x).sub_const a
    --> u : HasFDerivAt (fun x => x i - a) (ContinuousLinearMap.proj i) x
    have v := (u.norm_sq.add_const e).sqrt (by positivity)
    --> v : HasFDerivAt (fun y => √(‖y i - a‖ ^ 2 + e)) ((1 / (2 * √(‖x i - a‖ ^ 2 + e))) • 2 • (innerSL ℝ) (x i - a) ∘SL ContinuousLinearMap.proj i) x
    have w : HasFDerivAt (g k) _ x := ((EuclideanSpace.proj (𝕜:=ℝ) k).hasFDerivAt.comp x u).mul ((hasDerivAt_inv p.ne').comp_hasFDerivAt x v)
    --> w : HasFDerivAt (g k) ((⇑(EuclideanSpace.proj k) ∘ fun x => x i - a) x • -(S e (x i - a) ^ 2)⁻¹ • (1 / (2 * √(‖x i - a‖ ^ 2 + e))) • 2 • (innerSL ℝ) (x i - a) ∘SL ContinuousLinearMap.proj i + (S e (x i - a))⁻¹ • EuclideanSpace.proj k ∘SL ContinuousLinearMap.proj i) x
    rw [w.fderiv]
    --> ⊢ ((⇑(EuclideanSpace.proj k) ∘ fun x => x i - a) x • -(S e (x i - a) ^ 2)⁻¹ • (1 / (2 * √(‖x i - a‖ ^ 2 + e))) • 2 • (innerSL ℝ) (x i - a) ∘SL ContinuousLinearMap.proj i + (S e (x i - a))⁻¹ • EuclideanSpace.proj k ∘SL ContinuousLinearMap.proj i) (ee i k) = (1 - g k x ^ 2) / S e (x i - a)
    simp [g,S,ee,EuclideanSpace.inner_single_right]
    --> ⊢ -(((x i).ofLp k - a.ofLp k) * ((√(‖x i - a‖ ^ 2 + e) ^ 2)⁻¹ * ((√(‖x i - a‖ ^ 2 + e))⁻¹ * 2⁻¹ * (2 * ((x i).ofLp k - a.ofLp k))))) + (√(‖x i - a‖ ^ 2 + e))⁻¹ = (1 - (((x i).ofLp k - a.ofLp k) / √(‖x i - a‖ ^ 2 + e)) ^ 2) / √(‖x i - a‖ ^ 2 + e)
    field_simp
    --> ⊢ -((x i).ofLp k - a.ofLp k) ^ 2 + √(‖x i - a‖ ^ 2 + e) ^ 2 = √(‖x i - a‖ ^ 2 + e) ^ 2 - ((x i).ofLp k - a.ofLp k) ^ 2
    ring
  have q : ∑ k,g k x^2≤1 := by
    simp only [g,div_pow]
    --> ⊢ ∑ x_1, (x i - a).ofLp x_1 ^ 2 / S e (x i - a) ^ 2 ≤ 1
    rw [←Finset.sum_div,←EuclideanSpace.real_norm_sq_eq,S,Real.sq_sqrt (by positivity),div_le_one (by positivity)]
    --> ⊢ ‖x i - a‖ ^ 2 ≤ ‖x i - a‖ ^ 2 + e
    linarith
  have r := mul_le_mul_of_nonneg_right q (show 0≤(98+7/S e (x i-a))*f x^2 by positivity)
  --> r : (∑ k, g k x ^ 2) * ((98 + 7 / S e (x i - a)) * f x ^ 2) ≤ 1 * ((98 + 7 / S e (x i - a)) * f x ^ 2)
  simp only [d,Fin.sum_univ_three] at r ⊢
  --> r : (g 0 x ^ 2 + g 1 x ^ 2 + g 2 x ^ 2) * … ≤ …  ⊢ (long)
  linear_combination r
def A (e:ℝ) (x:X) := ∑ i,(nuclei.map fun n=>n.1/S e (x i-n.2)).sum
lemma al (h:M.IsState f) {e:ℝ} (he:0<e) : ∃ g,Po g ∧ ∀ x,g x≤14*(K f x+(1176-A e x)*f x^2) := by
  choose g p q using hy h he
  --> g : Fin 12 → Space → X → ℝ;  p : ∀ (i : Fin 12) (a : Space), Po (g i a)
  --> q : ∀ (i : Fin 12) (a : Space) (x : X), g i a x ≤ ∑ k, (fderiv ℝ f x) (ee i k) ^ 2 / (2 * 1) + (98 - 14 / S e (x i - a)) * f x ^ 2
  let a (j:Fin 14) := (nuclei.getD (if j.val<8 then j.val/4 else j.val-6) 0).2
  refine ⟨_,ps fun i=>ps fun j=>p i (a j),fun x=>?_⟩
  --> x : X  ⊢ ∑ i, ∑ i_1, g i (a i_1) x ≤ 14 * (K f x + (1176 - A e x) * f x ^ 2)
  have r (i) : ∑ j,g i (a j) x≤14*((∑ k,fderiv ℝ f x (ee i k)^2/(2*1))+(98-(nuclei.map fun n=>n.1/S e (x i-n.2)).sum)*f x^2) := by
    refine (Finset.sum_le_sum fun j _=>q i (a j) x).trans (le_of_eq ?_)
    --> ⊢ ∑ i_1, (… + (98 - 14 / S e (x i - a i_1)) * f x ^ 2) = 14 * (∑ k, (fderiv ℝ f x) (ee i k) ^ 2 / (2 * 1) + …)
    simp [Fin.sum_univ_succ,a,nuclei]
    ring
  refine (Finset.sum_le_sum fun i _=>r i).trans (le_of_eq ?_)
  --> ⊢ ∑ i, 14 * (∑ k, (fderiv ℝ f x) (ee i k) ^ 2 / (2 * 1) + (98 - (List.map (fun n => n.1 / S e (x i - n.2)) nuclei).sum) * f x ^ 2) = …
  rw [←Finset.mul_sum,Finset.sum_add_distrib,←Finset.sum_mul,Finset.sum_sub_distrib]
  --> ⊢ 14 * (∑ x_1, ∑ k, (fderiv ℝ f x) (ee x_1 k) ^ 2 / (2 * 1) + (∑ x, 98 - ∑ x_1, (List.map (fun n => n.1 / S e (x x_1 - n.2)) nuclei).sum) * f x ^ 2) = …
  norm_num [K,kinetic,A,ee]
lemma low (h:M.IsState f) : -1154.7037≤M.energy f := by
  let E (x) := K f x+M.potential x*f x^2
  change _≤∫ x,E x
  --> ⊢ -1154.7037 ≤ ∫ (x : Fin 12 → Space), E x
  by_cases I : Integrable E
  swap
  --> I : ¬Integrable E volume
  · rw [integral_undef I]; /-> ⊢ -1154.7037 ≤ 0 -/ norm_num
  --> I : Integrable E volume
  have J := im h (continuous_const (y:=1176-nuclearRepulsion nuclei))
  --> J : Integrable (fun x => (1176 - nuclearRepulsion nuclei) * f x ^ 2) volume
  let G (x) := E x+(1176-nuclearRepulsion nuclei)*f x^2
  have IG : Integrable G := I.add J
  let H (e x) := max (G x) (K f x+(1176-A e x)*f x^2)
  have m (e) : AEStronglyMeasurable (H e) volume := by
    refine IG.1.sup ((ik h).1.add (Measurable.aestronglyMeasurable ?_))
    --> ⊢ Measurable fun x => (1176 - A e x) * f x ^ 2
    have := h.1.continuous.measurable
    --> this : Measurable f
    simp only [A,S,nuclei,List.map,List.sum_cons,List.sum_nil]
    fun_prop
  have B := IG.abs.add ((ik h).add (im h (continuous_const (y:=1176))))
  --> B : Integrable ((fun a => |G a|) + (K f + fun x => 1176 * f x ^ 2)) volume
  have b (e x) : ‖H e x‖≤|G x|+(K f x+1176*f x^2) := by
    have : 0≤A e x := by
      simp only [A,S,nuclei,List.map,List.sum_cons,List.sum_nil]; /-> ⊢ 0 ≤ ∑ i, (4 / √(‖x i - !₂[0, 0, 1.865]‖ ^ 2 + e) + (4 / √(‖x i - !₂[0, 0, -1.864]‖ ^ 2 + e) + (1 / √(‖x i - !₂[15e-3, -2.027, 2e-3]‖ ^ 2 + e) + (1 / √(‖x i - !₂[52e-3, 0.751, -4.795]‖ ^ 2 + e) + (1 / √(‖x i - !₂[-11e-3, 0.753, 4.792]‖ ^ 2 + e) + (1 / √(‖x i - !₂[-15e-3, 2.027, 2e-3]‖ ^ 2 + e) + (1 / √(‖x i - !₂[11e-3, -0.753, 4.792]‖ ^ 2 + e) + (1 / √(‖x i - !₂[-52e-3, -0.751, -4.795]‖ ^ 2 + e) + 0)))))))) -/ positivity
    have := K0 f x
    --> this : 0 ≤ K f x
    have := sq_nonneg (f x)
    --> this : 0 ≤ f x ^ 2
    refine abs_le.2 ⟨le_max_of_le_left ?_,max_le ?_ ?_⟩ <;> nlinarith [le_abs_self (G x),neg_abs_le (G x)]
  have ae (n:ℝ×Space) (i:Fin 12) : ∀ᵐ x:X,x i≠n.2 := Measure.ae_eval_ne (fun _=>volume) i _
  have T : Tendsto (fun e=>∫ x,H e x) (𝓝[>] 0) (𝓝 (∫ x,G x)) := by
    refine tendsto_integral_filter_of_dominated_convergence _ (.of_forall m) (.of_forall fun e=>.of_forall (b e)) B ?_
    --> ⊢ ∀ᵐ (a : Fin 12 → Space), Tendsto (fun n => H n a) (𝓝[>] 0) (𝓝 (G a))
    filter_upwards [(eventually_all_finite nuclei.finite_toSet).2 fun n _=>ae_all_iff.2 (ae n)] with x hx
    --> x : Fin 12 → Space;  hx : ∀ i ∈ nuclei, ∀ (i_1 : Fin 12), x i_1 ≠ i.2
    --> ⊢ Tendsto (fun n => H n x) (𝓝[>] 0) (𝓝 (G x))
    have t : Tendsto (fun e=>A e x) (𝓝 0) (𝓝 (A 0 x)) := by
      refine tendsto_finset_sum _ fun i _=>tendsto_list_sum _ fun n hn=>tendsto_const_nhds.div (Continuous.tendsto (by unfold S; fun_prop) _) ?_
      --> i : Fin 12;  x✝ : i ∈ Finset.univ;  n : ℝ × Space;  hn : n ∈ nuclei  ⊢ S 0 (x i - n.2) ≠ 0
      simpa [S,sub_eq_zero] using hx n hn i
    have z : H 0 x=G x := by
      apply max_eq_left
      --> ⊢ K f x + (1176 - A 0 x) * f x ^ 2 ≤ G x
      have : 0≤(∑ i,∑ j∈Finset.Iio i,1/‖x i-x j‖)*f x^2 := by positivity
      simp only [G,E,M,molecule,coulomb,A,S,add_zero,Real.sqrt_sq (norm_nonneg _),Finset.sum_sub_distrib]
      --> ⊢ K f x + (1176 - ∑ x_1, (List.map (fun n => n.1 / ‖x x_1 - n.2‖) nuclei).sum) * f x ^ 2 ≤ K f x + (∑ x_1, ∑ j < x_1, 1 / ‖x x_1 - x j‖ - ∑ x_1, (List.map (fun n => n.1 / ‖x x_1 - n.2‖) nuclei).sum + nuclearRepulsion nuclei) * f x ^ 2 + (1176 - nuclearRepulsion nuclei) * f x ^ 2
      linarith
    rw [←z]
    --> ⊢ Tendsto (fun n => H n x) (𝓝[>] 0) (𝓝 (H 0 x))
    exact (tendsto_const_nhds.max (((t.const_sub _).mul_const _).const_add _)).mono_left nhdsWithin_le_nhds
  have z : 0≤∫ x,G x := by
    refine ge_of_tendsto T (eventually_nhdsWithin_of_forall fun e he=>?_)
    --> e : ℝ;  he : e ∈ Set.Ioi 0  ⊢ 0 ≤ ∫ (x : Fin 12 → Space), H e x
    obtain ⟨g,p,q⟩ := al h he
    --> g : X → ℝ;  p : Po g;  q : ∀ (x : X), g x ≤ 14 * (K f x + (1176 - A e x) * f x ^ 2)
    have := integral_mono p.1 ((B.mono' (m e) (.of_forall (b e))).const_mul 14) fun x=>(q x).trans (mul_le_mul_of_nonneg_left (le_max_right _ _) (by norm_num))
    --> this : ∫ (x : X), g x ≤ ∫ (x : X), 14 * H e x
    rw [integral_const_mul] at this
    --> this : ∫ (x : X), g x ≤ 14 * ∫ (a : X), H e a
    linarith [p.2]
  unfold G at z
  --> z : 0 ≤ ∫ (x : Fin 12 → Space), E x + (1176 - nuclearRepulsion nuclei) * f x ^ 2
  rw [integral_add I J,integral_const_mul,h.2.2.2] at z
  --> z : 0 ≤ (∫ (a : Fin 12 → Space), E a) + (1176 - nuclearRepulsion nuclei) * 1
  linarith [nr.1]
lemma ex : ∃ f,M.IsState f ∧ ∀ x,f x≠0→∀ i j,i≠j→1≤‖x i-x j‖ := by
  let p:X := fun i=>(3*(i.val:ℝ)) • EuclideanSpace.single 0 1
  have hp (i j) (h:i≠j) : 3≤dist (p i) (p j) := by
    have : (1:ℤ)≤|(i.val:ℤ)-j.val| := Int.one_le_abs (by omega)
    have : (1:ℝ)≤|(i.val:ℝ)-j.val| := by exact_mod_cast this
    simpa [p,dist_eq_norm,←sub_smul,norm_smul,←mul_sub] using this
  let b:ContDiffBump p := ⟨1/2,1,by norm_num,by norm_num⟩
  have hb (x) (h:b x≠0) (i) : dist (x i) (p i)<1 :=
    (dist_le_pi_dist x p i).trans_lt (not_le.1 fun t=>h (b.zero_of_le_dist t))
  let g (x:X) := ∑ s:Equiv.Perm (Fin 12),((s.sign:ℤ):ℝ)*b (x∘s)
  have su (x) (h:g x≠0) : ∃ s:Equiv.Perm (Fin 12),∀ i,dist (x i) (p (s i))<1 := by
    obtain ⟨s,_,t⟩ := Finset.exists_ne_zero_of_sum_ne_zero h
    --> s : Equiv.Perm (Fin 12);  left✝ : s ∈ Finset.univ;  t : ↑↑(Equiv.Perm.sign s) * ↑b (x ∘ ⇑s) ≠ 0
    exact ⟨s.symm,fun i=>by simpa using hb _ (right_ne_zero_of_mul t) (s.symm i)⟩
  have c : ContDiff ℝ (⊤:ℕ∞) g := ContDiff.sum fun s _=>contDiff_const.mul (b.contDiff.comp (by unfold Function.comp; /-> s : Equiv.Perm (Fin 12);  x✝ : s ∈ Finset.univ  ⊢ ContDiff ℝ ↑⊤ fun x x_1 => x (s x_1) -/ fun_prop))
  have k : HasCompactSupport g := by
    refine .of_support_subset_isCompact (isCompact_closedBall 0 (‖p‖+1)) fun x h=>?_
    --> x : X;  h : x ∈ Function.support g  ⊢ x ∈ Metric.closedBall 0 (‖p‖ + 1)
    obtain ⟨s,t⟩ := su x h
    --> s : Equiv.Perm (Fin 12);  t : ∀ (i : Fin 12), dist (x i) (p (s i)) < 1
    rw [mem_closedBall_zero_iff,pi_norm_le_iff_of_nonneg (by positivity)]
    --> ⊢ ∀ (i : Fin 12), ‖x i‖ ≤ ‖p‖ + 1
    intro i
    --> i : Fin 12
    simp only [dist_eq_norm] at t
    --> t : ∀ (i : Fin 12), ‖x i - p (s i)‖ < 1
    linarith [t i,norm_le_pi_norm p (s i),norm_sub_norm_le (x i) (p (s i))]
  have o : g p=1 := by
    unfold g
    --> ⊢ ∑ s, ↑↑(Equiv.Perm.sign s) * ↑b (p ∘ ⇑s) = 1
    rw [Fintype.sum_eq_single 1]
    --> ⊢ ↑↑(Equiv.Perm.sign 1) * ↑b (p ∘ ⇑1) = 1
    · simpa using b.one_of_mem_closedBall (Metric.mem_closedBall_self b.rIn_pos.le)
    --> ⊢ ∀ (x : Equiv.Perm (Fin 12)), x ≠ 1 → ↑↑(Equiv.Perm.sign x) * ↑b (p ∘ ⇑x) = 0
    intro s hs
    --> s : Equiv.Perm (Fin 12);  hs : s ≠ 1  ⊢ ↑↑(Equiv.Perm.sign s) * ↑b (p ∘ ⇑s) = 0
    by_contra t
    --> t : ¬↑↑(Equiv.Perm.sign s) * ↑b (p ∘ ⇑s) = 0  ⊢ False
    refine hs (Equiv.ext fun i=>?_)
    --> i : Fin 12  ⊢ s i = 1 i
    by_contra u
    --> u : ¬s i = 1 i  ⊢ False
    exact absurd ((hp (s i) i u).trans_lt (hb _ (right_ne_zero_of_mul t) i)) (by norm_num)
  have z : 0<∫ x,g x^2 := (c.continuous.pow 2).integral_pos_of_hasCompactSupport_nonneg_nonzero (x:=p) (k.comp_left (g:=fun t:ℝ=>t^2) (by simp)) (fun x=>sq_nonneg _) (by simp [o])
  refine ⟨fun x=>(√(∫ x,g x^2))⁻¹*g x,⟨contDiff_const.mul c,k.mul_left,?_,?_⟩,?_⟩
  --> ⊢ M.Allowed fun x => (√(∫ (x : X), g x ^ 2))⁻¹ * g x
  · intro i j h _ x
    --> i j : Fin 12;  h : i ≠ j;  a✝ : ↑i < 6 ↔ ↑j < 6;  x : Fin 12 → Space
    --> ⊢ (fun x => (√(∫ (x : X), g x ^ 2))⁻¹ * g x) (x ∘ ⇑(Equiv.swap i j)) = -(fun x => (√(∫ (x : X), g x ^ 2))⁻¹ * g x) x
    have : g (x∘Equiv.swap i j)= -g x := by
      unfold g
      --> ⊢ ∑ s, ↑↑(Equiv.Perm.sign s) * ↑b ((x ∘ ⇑(Equiv.swap i j)) ∘ ⇑s) = -∑ s, ↑↑(Equiv.Perm.sign s) * ↑b (x ∘ ⇑s)
      rw [←Finset.sum_neg_distrib]
      --> ⊢ … = ∑ x_1, -(↑↑(Equiv.Perm.sign x_1) * ↑b (x ∘ ⇑x_1))
      refine Fintype.sum_equiv (Equiv.mulLeft (Equiv.swap i j)) _ _ fun s=>?_
      --> s : Equiv.Perm (Fin 12)
      --> ⊢ … = -(↑↑(Equiv.Perm.sign ((Equiv.mulLeft (Equiv.swap i j)) s)) * ↑b (x ∘ ⇑((Equiv.mulLeft (Equiv.swap i j)) s)))
      simp [h,Function.comp_assoc]
    simp only [this,mul_neg]
  --> ⊢ ∫ (x : Fin 12 → Space), (fun x => (√(∫ (x : X), g x ^ 2))⁻¹ * g x) x ^ 2 = 1
  · simp only [mul_pow,integral_const_mul,inv_pow,Real.sq_sqrt z.le,inv_mul_cancel₀ z.ne']
  --> ⊢ ∀ (x : Fin 12 → Space), (fun x => (√(∫ (x : X), g x ^ 2))⁻¹ * g x) x ≠ 0 → …
  intro x h i j n
  --> x : Fin 12 → Space;  h : (fun x => (√(∫ (x : X), g x ^ 2))⁻¹ * g x) x ≠ 0;  i j : Fin 12;  n : i ≠ j
  obtain ⟨s,t⟩ := su x (right_ne_zero_of_mul h)
  --> s : Equiv.Perm (Fin 12);  t : ∀ (i : Fin 12), dist (x i) (p (s i)) < 1
  linarith [t i,t j,hp _ _ (s.injective.ne n),dist_triangle4 (p (s i)) (x i) (x j) (p (s j)),dist_comm (x i) (p (s i)),dist_eq_norm (x i) (x j)]
lemma up : ∃ f,M.IsState f ∧ M.energy f<21.2966 := by
  obtain ⟨f,h,s⟩ := ex
  --> f : (Fin 12 → Space) → ℝ;  h : M.IsState f
  --> s : ∀ (x : Fin 12 → Space), f x ≠ 0 → ∀ (i j : Fin 12), i ≠ j → 1 ≤ ‖x i - x j‖
  let V (t:ℝ) := (∑ i:Fin 12,∑ j∈Finset.Iio i,t)+nuclearRepulsion nuclei
  have c : Continuous fun t:ℝ=>t^2*(∫ x,K f x)+V t := by fun_prop
  obtain ⟨t,p,q⟩ := ((c.tendsto 0).eventually_lt_const (u:=21.2966) (by simpa [V] using nr.2)).exists_gt
  --> t : ℝ;  p : 0 < t;  q : (t ^ 2 * ∫ (x : Fin 12 → Space), K f x) + V t < 21.2966
  let a := √(t^Module.finrank ℝ X)
  have sc (u:X→ℝ) : ∫ x,a^2*u (t • x)=∫ x,u x := by
    rw [integral_const_mul,Measure.integral_comp_smul_of_nonneg volume u t (hR:=p.le),Real.sq_sqrt (by positivity),smul_eq_mul]
    --> ⊢ t ^ Module.finrank ℝ X * ((t ^ Module.finrank ℝ X)⁻¹ * ∫ (x : X), u x) = ∫ (x : X), u x
    field_simp
  let g (x:X) := a*f (t • x)
  have G : M.IsState g := by
    refine ⟨contDiff_const.mul (h.1.comp (by fun_prop)),(h.2.1.comp_smul p.ne').mul_left,fun i j n m x=>?_,?_⟩
    --> i j : Fin 12;  n : i ≠ j;  m : ↑i < 6 ↔ ↑j < 6;  x : Fin 12 → Space
    --> ⊢ g (x ∘ ⇑(Equiv.swap i j)) = -g x
    · exact (congrArg (a*·) (h.2.2.1 i j n m (t • x))).trans (mul_neg _ _)
    --> ⊢ ∫ (x : Fin 12 → Space), g x ^ 2 = 1
    simp only [g,mul_pow]
    --> ⊢ ∫ (x : Fin 12 → Space), a ^ 2 * f (t • x) ^ 2 = 1
    exact (sc fun x=>f x^2).trans h.2.2.2
  have k (x) : K g x=t^2*(a^2*K f (t • x)) := by
    have d : HasFDerivAt g _ x := ((h.1.differentiable (by simp) (t • x)).hasFDerivAt.comp x ((hasFDerivAt_id (𝕜:=ℝ) x).const_smul t)).const_mul a
    --> d : HasFDerivAt g (a • fderiv ℝ f (t • x) ∘SL (t • ContinuousLinearMap.id ℝ (Fin 12 → Space))) x
    simp only [K,kinetic,d.fderiv,Finset.mul_sum]
    --> ⊢ ∑ x_1, ∑ x_2, (a • fderiv ℝ f (t • x) ∘SL (t • ContinuousLinearMap.id ℝ (Fin 12 → Space))) (Pi.single x_1 (EuclideanSpace.single x_2 1)) ^ 2 / (2 * 1) = ∑ x_1, ∑ i, t ^ 2 * (a ^ 2 * ((fderiv ℝ f (t • x)) (Pi.single x_1 (EuclideanSpace.single i 1)) ^ 2 / (2 * 1)))
    refine Finset.sum_congr rfl fun i _=>Finset.sum_congr rfl fun j _=>?_
    --> i : Fin 12;  x✝¹ : i ∈ Finset.univ;  j : Fin 3;  x✝ : j ∈ Finset.univ
    --> ⊢ … (Pi.single i (EuclideanSpace.single j 1)) ^ 2 / (2 * 1) = t ^ 2 * (a ^ 2 * ((fderiv ℝ f (t • x)) (Pi.single i (EuclideanSpace.single j 1)) ^ 2 / (2 * 1)))
    simp; /-> ⊢ (a * (t * …)) ^ 2 / 2 = t ^ 2 * (a ^ 2 * ((fderiv ℝ f (t • x)) (Pi.single i (EuclideanSpace.single j 1)) ^ 2 / 2)) -/ ring
  refine ⟨g,G,?_⟩
  --> ⊢ M.energy g < 21.2966
  change ∫ x,K g x+M.potential x*g x^2<_
  --> ⊢ ∫ (x : Fin 12 → Space), K g x + M.potential x * g x ^ 2 < 21.2966
  by_cases I : Integrable fun x=>K g x+M.potential x*g x^2
  swap
  --> I : ¬Integrable (fun x => K g x + M.potential x * g x ^ 2) volume
  · rw [integral_undef I]; /-> ⊢ 0 < 21.2966 -/ norm_num
  --> I : Integrable (fun x => K g x + M.potential x * g x ^ 2) volume
  have J := im G (continuous_const (y:=V t))
  --> J : Integrable (fun x => V t * g x ^ 2) volume
  refine (integral_mono I ((ik G).add J) fun x=>?_).trans_lt ?_
  --> x : Fin 12 → Space  ⊢ K g x + M.potential x * g x ^ 2 ≤ (K g + fun x => V t * g x ^ 2) x
  · by_cases z : g x=0
    --> z : g x = 0
    · simp [z]
    --> z : ¬g x = 0
    refine add_le_add le_rfl (mul_le_mul_of_nonneg_right (add_le_add (Finset.sum_le_sum fun i _=>?_) le_rfl) (sq_nonneg _))
    --> i : Fin 12;  x✝ : i ∈ Finset.univ
    --> ⊢ ∑ j < i, 1 / ‖x i - x j‖ - (List.map (fun n => n.1 / ‖x i - n.2‖) nuclei).sum ≤ ∑ j < i, t
    refine (sub_le_self _ ?_).trans (Finset.sum_le_sum fun j hj=>?_)
    --> ⊢ 0 ≤ (List.map (fun n => n.1 / ‖x i - n.2‖) nuclei).sum
    · simp only [nuclei,List.map,List.sum_cons,List.sum_nil]; /-> ⊢ 0 ≤ 4 / ‖x i - !₂[0, 0, 1.865]‖ + (4 / ‖x i - !₂[0, 0, -1.864]‖ + (1 / ‖x i - !₂[15e-3, -2.027, 2e-3]‖ + (1 / ‖x i - !₂[52e-3, 0.751, -4.795]‖ + (1 / ‖x i - !₂[-11e-3, 0.753, 4.792]‖ + (1 / ‖x i - !₂[-15e-3, 2.027, 2e-3]‖ + (1 / ‖x i - !₂[11e-3, -0.753, 4.792]‖ + (1 / ‖x i - !₂[-52e-3, -0.751, -4.795]‖ + 0))))))) -/ positivity
    --> j : Fin 12;  hj : j ∈ Finset.Iio i  ⊢ 1 / ‖x i - x j‖ ≤ t
    apply div_le_of_le_mul₀ (norm_nonneg _) p.le
    --> ⊢ 1 ≤ t * ‖x i - x j‖
    simpa [←smul_sub,norm_smul,abs_of_pos p] using s _ (right_ne_zero_of_mul z) i j (Finset.mem_Iio.1 hj).ne'
  --> ⊢ ∫ (x : Fin 12 → Space), (K g + fun x => V t * g x ^ 2) x < 21.2966
  rw [integral_add' (ik G) J]
  --> ⊢ (∫ (a : Fin 12 → Space), K g a) + ∫ (a : Fin 12 → Space), V t * g a ^ 2 < 21.2966
  simp only [k]
  --> ⊢ (∫ (a_1 : Fin 12 → Space), t ^ 2 * (a ^ 2 * K f (t • a_1))) + ∫ (a : Fin 12 → Space), V t * g a ^ 2 < 21.2966
  rwa [integral_const_mul,sc,integral_const_mul,G.2.2.2,mul_one]
end
theorem main : Facts → Claim (-1154.7037) ∧ ¬Claim (21.2966) := by
  intro _
  --> a✝ : Facts
  obtain ⟨f,h,u⟩ := up
  --> f : (Fin 12 → Space) → ℝ;  h : M.IsState f;  u : M.energy f < 21.2966
  have b : (-1154.7037:ℝ)∈lowerBounds (M.energy '' {f|M.IsState f}) := by
    rintro _ ⟨g,k,rfl⟩; /-> g : (Fin 12 → Space) → ℝ;  k : g ∈ {f | M.IsState f}  ⊢ -1154.7037 ≤ M.energy g -/ exact low k
  exact ⟨le_csInf ⟨_,f,h,rfl⟩ b,not_le.2 ((csInf_le ⟨_,b⟩ ⟨f,h,rfl⟩).trans_lt u)⟩
```
